# Energy of the ion CH₆BeN⁺ (SMILES [BeH][CH2][NH3+]): bounds proved in Lean

## Problem

I want rigorous lower and upper bounds on the ground-state energy of the ion CH₆BeN⁺ (SMILES [BeH][CH2][NH3+]), in hartree. It has 22 electrons, whose total spin is free. The Hamiltonian is the nonrelativistic Coulomb one, with fixed point nuclei, and the energy includes their repulsion. The Lean file below gives their positions in bohr.

## Result

The exact value is between -171.6661 and -110.2208. The bounds differ by 36% of the size of the lower one.

## The claim in Lean 4

```lean
import Mathlib

open MeasureTheory

abbrev Space := EuclideanSpace ℝ (Fin 3)

/-- `N` quantum particles: their masses, their potential energy, and a condition on their wave function. -/
structure Particles (N : ℕ) where
  mass : Fin N → ℝ
  potential : (Fin N → Space) → ℝ
  Allowed : ((Fin N → Space) → ℝ) → Prop

def Particles.IsState {N : ℕ} (S : Particles N) (ψ : (Fin N → Space) → ℝ) : Prop :=
  ContDiff ℝ (⊤ : ℕ∞) ψ ∧ HasCompactSupport ψ ∧ S.Allowed ψ ∧ ∫ x, ψ x ^ 2 = 1

noncomputable def kinetic {N : ℕ} (mass : Fin N → ℝ) (ψ : (Fin N → Space) → ℝ)
    (x : Fin N → Space) : ℝ :=
  ∑ i, ∑ k, fderiv ℝ ψ x (Pi.single i (EuclideanSpace.single k 1)) ^ 2 / (2 * mass i)

noncomputable def Particles.energy {N : ℕ} (S : Particles N) (ψ : (Fin N → Space) → ℝ) : ℝ :=
  ∫ x, (kinetic S.mass ψ x + S.potential x * ψ x ^ 2)

noncomputable def Particles.groundEnergy {N : ℕ} (S : Particles N) : ℝ :=
  sInf (S.energy '' {ψ | S.IsState ψ})

/-- The Pauli principle for electrons, of which the first `up` have spin up and the rest spin down. -/
def Pauli {N : ℕ} (up : ℕ) (ψ : (Fin N → Space) → ℝ) : Prop :=
  ∀ i j : Fin N, i ≠ j → (i.val < up ↔ j.val < up) → ∀ x, ψ (x ∘ Equiv.swap i j) = -ψ x

/-- The Coulomb energy of electrons at `x`, among nuclei given as (charge, position). -/
noncomputable def coulomb {N : ℕ} (nuclei : List (ℝ × Space)) (x : Fin N → Space) : ℝ :=
  ∑ i, ((∑ j ∈ Finset.Iio i, 1 / ‖x i - x j‖) - (nuclei.map fun n => n.1 / ‖x i - n.2‖).sum)

/-- The Coulomb repulsion of the nuclei, with each pair counted once. -/
noncomputable def nuclearRepulsion : List (ℝ × Space) → ℝ
  | [] => 0
  | n :: rest => (rest.map fun m => n.1 * m.1 / ‖n.2 - m.2‖).sum + nuclearRepulsion rest

/-- `N` electrons, `up` of them with spin up, among fixed nuclei. -/
noncomputable def molecule (N up : ℕ) (nuclei : List (ℝ × Space)) : Particles N where
  mass _ := 1
  potential x := coulomb nuclei x + nuclearRepulsion nuclei
  Allowed := Pauli up

/-- The same particles, with a further condition on their wave function. -/
def Particles.restrict {N : ℕ} (S : Particles N) (P : ((Fin N → Space) → ℝ) → Prop) : Particles N :=
  { S with Allowed := fun ψ => S.Allowed ψ ∧ P ψ }

/-- The same particles, with `V` added to their potential energy. -/
def Particles.perturb {N : ℕ} (S : Particles N) (V : (Fin N → Space) → ℝ) : Particles N :=
  { S with potential := fun x => S.potential x + V x }

/-- The energy levels, by the min-max principle. They are counted from 0, with multiplicity. -/
noncomputable def Particles.level {N : ℕ} (S : Particles N) (k : ℕ) : ℝ :=
  sInf {E | ∃ ψ : Fin (k + 1) → (Fin N → Space) → ℝ, ∀ c : Fin (k + 1) → ℝ, ∑ a, c a ^ 2 = 1 →
    S.IsState (∑ a, c a • ψ a) ∧ S.energy (∑ a, c a • ψ a) ≤ E}

noncomputable def mean {N : ℕ} (f ψ : (Fin N → Space) → ℝ) : ℝ :=
  ∫ x, f x * ψ x ^ 2

/-- The value of `A` in the ground state, or its least value if there are several: the lower limit of
`A ψ` as the energy of `ψ` tends to the lowest. -/
noncomputable def Particles.groundValue {N : ℕ} (S : Particles N) (A : ((Fin N → Space) → ℝ) → ℝ) : ℝ :=
  sSup {a | ∃ ε > 0, ∀ ψ, S.IsState ψ → S.energy ψ ≤ S.groundEnergy + ε → a ≤ A ψ}

noncomputable def nuclei : List (ℝ × Space) :=
  [(4, !₂[-3.311, 0.528, 0]), (6, !₂[-0.418, -1.032, 0]), (7, !₂[1.985, 0.559, 0]),
   (1, !₂[-5.428, 1.818, 0]), (1, !₂[-0.261, -2.276, -1.656]), (1, !₂[-0.261, -2.276, 1.656]),
   (1, !₂[2.105, 1.716, 1.558]), (1, !₂[3.597, -0.533, 0]), (1, !₂[2.105, 1.716, -1.558])]

noncomputable def quantity : ℝ :=
  (molecule 22 11 nuclei).groundEnergy

def Claim (bound : ℝ) : Prop :=
  bound ≤ quantity
```

## Numerical facts

These assertions were checked in ball arithmetic. The proof assumes them, as the proposition `Facts` about exact real numbers, with their definitions in the namespace `Numerics`. A body of `...` stands for an array in the certificate.

```python
# Left out here: 62 repetitive lines, which define qm_gauss_derivative, qm_gauss_coefficient, qm_boys_down, qm_hermite_coulomb, qm_expansion, qm_product, qm_overlap, qm_slopes, qm_triple.

def nZ(i:Nat)->Real:
    return real(4) if i==0 else real(6) if i==1 else real(7) if i==2 else real(1) if i==3 else real(1) if i==4 else real(1) if i==5 else real(1) if i==6 else real(1) if i==7 else real(1) if i==8 else real(0)
def nX(i:Nat,k:Nat)->Real:
    return (real(-3.311) if k==0 else real(0.528) if k==1 else real(0)) if i==0 else (real(-0.418) if k==0 else real(-1.032) if k==1 else real(0)) if i==1 else (real(1.985) if k==0 else real(0.559) if k==1 else real(0)) if i==2 else (real(-5.428) if k==0 else real(1.818) if k==1 else real(0)) if i==3 else (real(-0.261) if k==0 else real(-2.276) if k==1 else real(-1.656)) if i==4 else (real(-0.261) if k==0 else real(-2.276) if k==1 else real(1.656)) if i==5 else (real(2.105) if k==0 else real(1.716) if k==1 else real(1.558)) if i==6 else (real(3.597) if k==0 else real(-0.533) if k==1 else real(0)) if i==7 else (real(2.105) if k==0 else real(1.716) if k==1 else real(-1.558))
enn=sum(nZ(a)*nZ(b)/sqrt(sum((nX(a,k)-nX(b,k))**2 for k in range(3))) for a in range(9) for b in range(a))
bits=64

def da(i:Nat)->Real: ...
def db(i:Nat)->Real: ...
def dY(i:Nat)->Real: ...
def de(i:Nat)->Real: ...
def dal(i:Nat)->Real: ...
def dbe(i:Nat)->Real: ...
def dq(i:Nat)->Real: ...
def dv(i:Nat)->Real: ...
def dC(i:Nat,k:Nat)->Real: ...
def dQ(i:Nat,k:Nat)->Real: ...
mu0=-2.66
def dis(x:Real,y:Real,z:Real)->Real:
    return sqrt(x*x+y*y+z*z)
def sof(m:Real,r:Real)->Real:
    return erf(m*r)/r if 0.001<r else 2*m/sqrt(pi)*boys(0,m**2*r**2)
def cor(Y:Real,Z:Real,K:Real,l:Real,u:Real,r:Real)->Real:
    return min((Y*l-Z)/r-l*K,(Y*u-Z)/r-u*K)
def phi(x:Real,y:Real,z:Real,o:Real,w:Real)->Real:
    return sum(dq(a)*sof(1/sqrt(w+dv(a)),dis(x-dQ(a,0),y-dQ(a,1),z-dQ(a,2))+o if 0<=dq(a) else max(0,dis(x-dQ(a,0),y-dQ(a,1),z-dQ(a,2))-o)) for a in range(24))-1/sqrt(2*pi*w)
def bx(x:Real,y:Real,z:Real,o:Real)->Nat:
    @table(10)
    def G(a:Nat)->Real:
        return exp(db(a)-da(a)*dis(x-dC(a,0),y-dC(a,1),z-dC(a,2))**2)
    S=sum(G(a) for a in range(10))
    mx=sum(G(a)*da(a)*(x-dC(a,0)) for a in range(10))/S+0.000001
    my=sum(G(a)*da(a)*(y-dC(a,1)) for a in range(10))/S
    mz=sum(G(a)*da(a)*(z-dC(a,2)) for a in range(10))/S
    @table(10)
    def g(a:Nat)->Real:
        return dis(da(a)*(x-dC(a,0))-mx,da(a)*(y-dC(a,1))-my,da(a)*(z-dC(a,2))-mz)
    @table(10)
    def lo(a:Nat)->Real:
        return G(a)*exp(-(2*g(a)*o+da(a)*o**2))
    @table(10)
    def hi(a:Nat)->Real:
        return G(a)*exp(2*g(a)*o)
    @table(10)
    def pl(a:Nat)->Real:
        return lo(a)/sum(lo(a) if b==a else hi(b) for b in range(10))
    @table(10)
    def pu(a:Nat)->Real:
        return hi(a)/sum(hi(a) if b==a else lo(b) for b in range(10))
    @table(10)
    def r(a:Nat)->Real:
        return dis(x-nX(a,0),y-nX(a,1),z-nX(a,2))
    @table(10)
    def K(a:Nat)->Real:
        return de(a)+(g(a)+da(a)*o)**2/2
    s=sum(G(a)*(dY(a)/(r(a)+o)-K(a)) for a in range(10))/S
    w=exp(min(12,sum(G(a)*(dal(a)+dbe(a)*r(a)) for a in range(10))/S))
    return 0 if sum(0 if o<r(a) or nZ(a)<=dY(a)*pl(a) else 1 for a in range(10))==0 and mu0<=s+sum(min(cor(dY(a),nZ(a),K(a)+s,pl(a),pu(a),r(a)+o),cor(dY(a),nZ(a),K(a)+s,pl(a),pu(a),r(a)-o if o<r(a) else r(a)+o)) for a in range(10))+phi(x,y,z,o,w) else 1
def tree(n:Nat,x:Real,y:Real,z:Real,h:Real)->Nat:
    return 1 if n==0 else 0 if bx(x+h/2,y+h/2,z+h/2,0.86603*h)==0 else sum(tree(n-1,x+i*(h/2),y+j*(h/2),z+k*(h/2),h/2) for i in range(2) for j in range(2) for k in range(2))
def wt(a:Nat,n:Nat)->Real:
    return max(0,(dY(a)/(real(n)+1))**2/2-de(a))
trc=sum(wt(a,j+l) for a in range(10) for l in range(2) for k in range(2*l+1) for j in range(2-l))
har=sum(dq(a)*sof(1/sqrt(dv(a)+dv(b)),dis(dQ(a,0)-dQ(b,0),dQ(a,1)-dQ(b,1),dQ(a,2)-dQ(b,2)))*dq(b) for a in range(24) for b in range(24))
assert all(0<=da(a) and 0<dY(a) and (dY(a)/3)**2/2<=de(a) for a in range(10))
assert all(0<dv(a) and dis(dQ(a,0),dQ(a,1),dQ(a,2))<=30 for a in range(24))
assert all(0<=nZ(a) and dis(nX(a,0),nX(a,1),nX(a,2))<=10 and dis(dC(a,0),dC(a,1),dC(a,2))<=10 and ((da(a)==0 and de(a)<=0.02) or (0.4<=da(a) and da(a)<=4 and db(a)<=10 and de(a)<=10)) for a in range(10))
assert da(9)==0 and db(9)==0 and mu0<=sum(-nZ(a)/40-0.02 for a in range(10))+sum(min(0,dq(a))/20 for a in range(24))-1/sqrt(2*pi*100)
assert all(tree(20,-50+real(i//10000),-50+real(i//100%100),-50+real(i%100),1)==0 for i in range(1000000))
low=-171.6661
assert low<=show(22*mu0-2*trc-har/2+enn)

def fb(x:Real)->Real:
    return sqrt(pi)/2*sof(1,sqrt(x)) if 0.00001<x else boys(0,x)
def uM()->Nat: ...
def ua(i:Nat)->Real: ...
def uA(i:Nat,k:Nat)->Real: ...
def uC(i:Nat,k:Nat)->Real: ...
nM=uM()
assert all(0<ua(i) for i in range(nM))
@table(nM,nM,3)
def uO(p:Nat,q:Nat,k:Nat)->Real:
    return qm_overlap(ua(p),uA(p,k),0,ua(q),uA(q,k),0)
@table(nM,nM,3)
def uP(p:Nat,q:Nat,k:Nat)->Real:
    return (ua(p)*uA(p,k)+ua(q)*uA(q,k))/(ua(p)+ua(q))
@table(nM,nM)
def uK(p:Nat,q:Nat)->Real:
    return prod(qm_product(ua(p),uA(p,k),0,ua(q),uA(q,k),0,0) for k in range(3))
def uS(p:Nat,q:Nat)->Real:
    return prod(uO(p,q,k) for k in range(3))
def uH(p:Nat,q:Nat)->Real:
    return sum(prod(qm_slopes(ua(p),uA(p,j),0,ua(q),uA(q,j),0) if j==k else uO(p,q,j) for j in range(3)) for k in range(3))/2-sum(nZ(a)*(2*pi/(ua(p)+ua(q))*uK(p,q)*boys(0,(ua(p)+ua(q))*sum((uP(p,q,k)-nX(a,k))**2 for k in range(3)))) for a in range(9))
def uG(p:Nat,q:Nat,r:Nat,s:Nat)->Real:
    a=ua(p)+ua(q)
    b=ua(r)+ua(s)
    return 2*pi**2*sqrt(pi/(a+b))/(a*b)*uK(p,q)*uK(r,s)*fb(a*b/(a+b)*sum((uP(p,q,k)-uP(r,s,k))**2 for k in range(3)))
@table(11,11)
def uW(i:Nat,j:Nat)->Real:
    return sum(uC(j,p)*sum(uS(p,q)*uC(i,q) for q in range(nM)) for p in range(nM))-sum(uW(k,j)*uW(k,i)/uW(k,k) for k in range(i))
@table(11,nM)
def uU(i:Nat,p:Nat)->Real:
    return (uC(i,p)-sum(uW(k,i)/sqrt(uW(k,k))*uU(k,p) for k in range(i)))/sqrt(uW(i,i))
assert all(0<uW(i,i) for i in range(11))
@table(nM,nM)
def uD(p:Nat,q:Nat)->Real:
    return sum(uU(i,p)*uU(i,q) for i in range(11))
def uT(p:Nat,q:Nat)->Real:
    return sum(((uD(p,q)+uD(p,q))*(uD(r,s)+uD(r,s))-uD(p,s)*uD(q,r)-uD(p,s)*uD(q,r))*uG(p,q,r,s) for r in range(nM) for s in range(nM))
assert enn+sum((uD(p,q)+uD(p,q))*uH(p,q) for p in range(nM) for q in range(nM))+sum(uT(p,p)+2*sum(uT(p,q) for q in range(p)) for p in range(nM))/2 < -110.2208
```

The certificate's arrays, by value or by size: da: 10; db: 10; dC: 10 × 3; dY: 10; de: 10; dal: 10; dbe: 10; dq: 24; dv: 24; dQ: 24 × 3; ua: 127; uA: 127 × 3; uC: 11 × 127; uM = 127.

The calls to `show` printed:

```text
[-171.6090399325340482838964 +/- 4.15e-16]
```

## Proof

Comments that start with `-->` or `/->` are Lean's own output: what is new in the first goal and its hypotheses before the next tactic, apart from very long entries. In them, … is a subterm that hasn't changed since that goal or hypothesis was last shown.

```lean
-- Left out here: 1280 repetitive declarations (Config, unit, unitOf, …, orbitals_of_gramSchmidt).
section
open QM Numerics Finset
noncomputable def vv (f : ℕ → ℝ) : Space := !₂[f 0,f 1,f 2]
lemma nuc_eq : nuclei = nucleiOf 9 nZ nX := rfl
lemma enn_eq : nuclearRepulsion nuclei = enn := by rw [nuc_eq,nuclearRepulsion_nucleiOf]; /-> ⊢ ∑ a ∈ range 9, ∑ b ∈ range a, nZ a * nZ b / √(∑ k ∈ range 3, (nX a k - nX b k) ^ 2) = enn -/ rfl
end

-- Module N
def N.Facts : Prop :=
  (∀ «a» : ℕ, «a» < (10 : ℕ) → (((0 : ℝ) ≤ (Numerics.«da» «a»)) ∧ (((0 : ℝ) < (Numerics.«dY» «a»)) ∧ (((((Numerics.«dY» «a») / (3 : ℝ)) ^ (2 : ℕ)) / (2 : ℝ)) ≤ (Numerics.«de» «a»))))) ∧
  (∀ «a» : ℕ, «a» < (24 : ℕ) → (((0 : ℝ) < (Numerics.«dv» «a»)) ∧ ((Numerics.«dis» … (the rest restates the numerics in Lean)
section

end

-- Module P
section
open QM Numerics Finset
noncomputable def GG (a : ℕ) (x : Space) := Real.exp (db a-da a*‖x-vv (dC a)‖^2)
noncomputable def pp (a : ℕ) (x : Space) := GG a x/∑ b ∈ range 10,GG b x
noncomputable def gg (a : ℕ) (x : Space) := da a • (x-vv (dC a))
noncomputable def FF (x m : Space) := ∑ a ∈ range 10, ((dY a*pp a x-nZ a)/‖x-vv (nX a)‖-pp a x*(de a+‖gg a x-m‖^2/2))
noncomputable def Ph (x : Space) (w : ℝ) := ∑ a ∈ range 24,dq a*softCoulomb (1/√(w+dv a)) ‖x-vv (dQ a)‖-1/√(2*Real.pi*w)
def Good (x : Space) := (∀ a, x≠vv (nX a)) → ∃ w>0, ∃ m, mu0≤FF x m+Ph x w
lemma Gp (a x) : 0<GG a x := Real.exp_pos _
lemma Sp (x) : 0<∑ b ∈ range 10,GG b x := sum_pos (fun _ _ => Gp _ _) (by simp)
lemma ppp (a x) : 0<pp a x := div_pos (Gp _ _) (Sp _)
lemma ps (x) : ∑ a ∈ range 10,pp a x=1 := by simp only [pp,← sum_div]; /-> ⊢ (∑ b ∈ range 10, GG b x) / ∑ b ∈ range 10, GG b x = 1 -/ exact div_self (Sp x).ne'
lemma disn (v : Space) : dis (v 0) (v 1) (v 2)=‖v‖ := by simp [dis,EuclideanSpace.norm_eq,Fin.sum_univ_three,sq]
lemma sofe (m r) : sof m r=softCoulomb m r := by
  unfold sof; split_ifs with h
  --> h : 1e-3 < r  ⊢ erf (m * r) / r = softCoulomb m r
  · exact (softCoulomb_eq_erf m (by linarith)).symm
  --> h : ¬1e-3 < r  ⊢ 2 * m / √Real.pi * boys 0 (m ^ 2 * r ^ 2) = softCoulomb m r
  · exact (softCoulomb_eq_boys m r).symm
lemma sanit {m r s : ℝ} (h : 0≤ m) (a : 0≤r) (b : r≤ s) : softCoulomb m s≤ softCoulomb m r := by
  refine mul_le_mul_of_nonneg_left (intervalIntegral.integral_mono_on h (Continuous.intervalIntegrable (by fun_prop) _ _) (Continuous.intervalIntegrable (by fun_prop) _ _) fun t _ => ?_) (by positivity)
  simp only [neg_mul]; gcongr
lemma near {v c : Space} {o} (h : ‖v-c‖≤o) (q) : ‖c-q‖-o≤‖v-q‖ ∧ ‖v-q‖≤‖c-q‖+o := by
  have := abs_norm_sub_norm_le (v-q) (c-q)
  rw [sub_sub_sub_cancel_right,abs_le] at this
  constructor <;> linarith [this.1,this.2]
lemma phil {v c : Space} {o} (h : ‖v-c‖≤o) (w) : phi (c 0) (c 1) (c 2) o w≤Ph v w := by
  refine sub_le_sub_right (sum_le_sum fun a _ => ?_) _
  --> a : ℕ;  x✝ : a ∈ range 24
  --> ⊢ dq a * sof (1 / √(w + dv a)) (if 0 ≤ dq a then dis (c.ofLp 0 - dQ a 0) (c.ofLp 1 - dQ a 1) (c.ofLp 2 - dQ a 2) + o else max 0 (dis (c.ofLp 0 - dQ a 0) (c.ofLp 1 - dQ a 1) (c.ofLp 2 - dQ a 2) - o)) ≤ dq a * softCoulomb (1 / √(w + dv a)) ‖v - vv (dQ a)‖
  have e : dis (c 0-dQ a 0) (c 1-dQ a 1) (c 2-dQ a 2)=_ := disn (c-vv (dQ a))
  --> e : dis (c.ofLp 0 - dQ a 0) (c.ofLp 1 - dQ a 1) (c.ofLp 2 - dQ a 2) = ‖c - vv (dQ a)‖
  rw [sofe,e]
  --> ⊢ dq a * softCoulomb (1 / √(w + dv a)) (if 0 ≤ dq a then ‖c - vv (dQ a)‖ + o else max 0 (‖c - vv (dQ a)‖ - o)) ≤ …
  split_ifs with q
  --> q : 0 ≤ dq a  ⊢ dq a * softCoulomb (1 / √(w + dv a)) (‖c - vv (dQ a)‖ + o) ≤ …
  · exact mul_le_mul_of_nonneg_left (sanit (by positivity) (norm_nonneg _) (near h _).2) q
  --> q : ¬0 ≤ dq a  ⊢ dq a * softCoulomb (1 / √(w + dv a)) (max 0 (‖c - vv (dQ a)‖ - o)) ≤ …
  · exact mul_le_mul_of_nonpos_left (sanit (by positivity) (le_max_left _ _) (max_le (norm_nonneg _) (near h _).1)) (not_le.1 q).le
lemma corl {Y Z K l u p : ℝ} (a : l≤p) (b : p≤u) (r) : cor Y Z K l u r≤(Y*p-Z)/r-p*K := by
  simp only [cor,div_eq_mul_inv]
  --> ⊢ min ((Y * l - Z) * r⁻¹ - l * K) ((Y * u - Z) * r⁻¹ - u * K) ≤ (Y * p - Z) * r⁻¹ - p * K
  rcases le_total 0 (Y*r⁻¹-K) with h|h
  --> h : 0 ≤ Y * r⁻¹ - K
  · apply min_le_of_left_le; /-> ⊢ (Y * l - Z) * r⁻¹ - l * K ≤ (Y * p - Z) * r⁻¹ - p * K -/ nlinarith
  --> h : Y * r⁻¹ - K ≤ 0
  · apply min_le_of_right_le; /-> ⊢ (Y * u - Z) * r⁻¹ - u * K ≤ (Y * p - Z) * r⁻¹ - p * K -/ nlinarith
lemma cor2 {Y Z K l u p r o d : ℝ} (a : l≤p) (b : p≤u) (y : 0<Y) (hd : 0<d) (n : r-o≤d ∧ d≤r+o) (g : o<r ∨ Z≤Y*l) :
    min (cor Y Z K l u (r+o)) (cor Y Z K l u (if o<r then r-o else r+o))≤(Y*p-Z)/d-p*K := by
  rcases le_or_gt 0 (Y*p-Z) with h|h
  --> h : 0 ≤ Y * p - Z
  · exact min_le_of_left_le ((corl a b _).trans (sub_le_sub_right (div_le_div_of_nonneg_left h hd n.2) _))
  --> h : Y * p - Z < 0
  · have k : o<r := g.resolve_right (by nlinarith)
    rw [if_pos k]
    --> ⊢ min (cor Y Z K l u (r + o)) (cor Y Z K l u (r - o)) ≤ (Y * p - Z) / d - p * K
    refine min_le_of_right_le ((corl a b _).trans (sub_le_sub_right ?_ _))
    --> ⊢ (Y * p - Z) / (r - o) ≤ (Y * p - Z) / d
    rw [div_le_div_iff₀ (by linarith) hd]; /-> ⊢ (Y * p - Z) * d ≤ (Y * p - Z) * (r - o) -/ nlinarith [n.1]
lemma pbd {l u : ℕ → ℝ} {t v a} (h : ∀ b ∈ range 10,0<l b ∧ l b≤t*GG b v ∧ t*GG b v≤u b) (ha : a ∈ range 10) :
    l a/(∑ b ∈ range 10,if b=a then l a else u b)≤pp a v ∧ pp a v≤u a/(∑ b ∈ range 10,if b=a then u a else l b) := by
  obtain ⟨a1,a2,a3⟩ := h a ha
  --> a1 : 0 < l a;  a2 : l a ≤ t * GG a v;  a3 : t * GG a v ≤ u a
  unfold pp
  --> ⊢ … ≤ GG a v / ∑ b ∈ range 10, GG b v ∧ GG a v / ∑ b ∈ range 10, GG b v ≤ …
  constructor
  --> ⊢ (l a / ∑ b ∈ range 10, if b = a then l a else u b) ≤ GG a v / ∑ b ∈ range 10, GG b v
  all_goals
    rw [div_le_div_iff₀]
    · rw [mul_sum,mul_sum]
      refine sum_le_sum fun b hb => ?_
      obtain ⟨b1,b2,b3⟩ := h b hb
      split_ifs with e
      · rw [e,mul_comm]
      · nlinarith [Gp a v,Gp b v]
    all_goals
      refine sum_pos (fun b hb => ?_) (by simp)
      obtain ⟨b1,b2,b3⟩ := h b hb
      first | (split_ifs <;> linarith) | exact Gp _ _
def Par := ∀ a<10,0≤da a ∧ 0<dY a ∧ (dY a/3)^2/2≤de a
lemma bxg (H : Par) {v c : Space} {o} (h : ‖v-c‖≤o) : bx (c 0) (c 1) (c 2) o=0 → Good v := by
  unfold bx
  extract_lets G S mx my mz g lo hi pl pu r K s w
  --> G : ℕ → ℝ;  S mx my mz : ℝ;  g lo hi pl pu r K : ℕ → ℝ;  s w : ℝ
  --> ⊢ (if (∑ a ∈ range 10, if o < r a ∨ nZ a ≤ dY a * pl a then 0 else 1) = 0 ∧ mu0 ≤ s + ∑ a ∈ range 10, min (cor (dY a) (nZ a) (K a + s) (pl a) (pu a) (r a + o)) (cor (dY a) (nZ a) (K a + s) (pl a) (pu a) (if o < r a then r a - o else r a + o)) + phi (c.ofLp 0) (c.ofLp 1) (c.ofLp 2) o w then 0 else 1) = 0 → Good v
  intro e nv
  --> e : (if (∑ a ∈ range 10, if o < r a ∨ nZ a ≤ dY a * pl a then 0 else 1) = 0 ∧ mu0 ≤ s + ∑ a ∈ range 10, min (cor (dY a) (nZ a) (K a + s) (pl a) (pu a) (r a + o)) (cor (dY a) (nZ a) (K a + s) (pl a) (pu a) (if o < r a then r a - o else r a + o)) + phi (c.ofLp 0) (c.ofLp 1) (c.ofLp 2) o w then 0 else 1) = 0
  --> nv : ∀ (a : ℕ), v ≠ vv (nX a)  ⊢ ∃ w > 0, ∃ m, mu0 ≤ FF v m + Ph v w
  obtain ⟨e1,e2⟩ := (Ne.ite_eq_left_iff (by decide)).1 e
  --> e1 : (∑ a ∈ range 10, if o < r a ∨ nZ a ≤ dY a * pl a then 0 else 1) = 0
  --> e2 : mu0 ≤ s + ∑ a ∈ range 10, min (cor (dY a) (nZ a) (K a + s) (pl a) (pu a) (r a + o)) (cor (dY a) (nZ a) (K a + s) (pl a) (pu a) (if o < r a then r a - o else r a + o)) + phi (c.ofLp 0) (c.ofLp 1) (c.ofLp 2) o w
  let m : Space := !₂[mx,my,mz]
  refine ⟨w,Real.exp_pos _,m,e2.trans (add_le_add ?_ (phil h w))⟩
  --> ⊢ s + ∑ a ∈ range 10, min (cor (dY a) (nZ a) (K a + s) (pl a) (pu a) (r a + o)) (cor (dY a) (nZ a) (K a + s) (pl a) (pu a) (if o < r a then r a - o else r a + o)) ≤ FF v m
  have hg (a) : g a=‖gg a c-m‖ := disn (gg a c-m)
  have hr (a) : r a=‖c-vv (nX a)‖ := disn (c-vv (nX a))
  have hG (a) : G a=GG a c := by unfold GG; rw [← disn]; /-> ⊢ G a = Real.exp (db a - da a * dis ((c - vv (dC a)).ofLp 0) ((c - vv (dC a)).ofLp 1) ((c - vv (dC a)).ofLp 2) ^ 2) -/ rfl
  have B : ∀ a ∈ range 10,0<lo a ∧ lo a≤Real.exp (2*inner ℝ m (v-c))*GG a v ∧ Real.exp (2*inner ℝ m (v-c))*GG a v≤hi a := by
    intro a ha
    --> a : ℕ;  ha : a ∈ range 10
    have A := (H a (mem_range.1 ha)).1
    --> A : 0 ≤ da a
    have i := abs_le.1 ((abs_real_inner_le_norm (gg a c-m) (v-c)).trans (mul_le_mul_of_nonneg_left h (norm_nonneg _)))
    --> i : -(‖gg a c - m‖ * o) ≤ inner ℝ (gg a c - m) (v - c) ∧ inner ℝ (gg a c - m) (v - c) ≤ ‖gg a c - m‖ * o
    have j := norm_add_sq_real (c-vv (dC a)) (v-c)
    --> j : ‖c - vv (dC a) + (v - c)‖ ^ 2 = ‖c - vv (dC a)‖ ^ 2 + 2 * inner ℝ (c - vv (dC a)) (v - c) + ‖v - c‖ ^ 2
    rw [sub_add_sub_cancel'] at j
    --> j : ‖v - vv (dC a)‖ ^ 2 = ‖c - vv (dC a)‖ ^ 2 + 2 * inner ℝ (c - vv (dC a)) (v - c) + ‖v - c‖ ^ 2
    rw [← hg,inner_sub_left,gg,real_inner_smul_left] at i
    --> i : -(g a * o) ≤ da a * inner ℝ (c - vv (dC a)) (v - c) - inner ℝ m (v - c) ∧ da a * inner ℝ (c - vv (dC a)) (v - c) - inner ℝ m (v - c) ≤ g a * o
    have k : da a*‖v-c‖^2≤da a*o^2 := by gcongr
    have l : 0≤da a*‖v-c‖^2 := by positivity
    simp only [lo,hi,hG,GG,← Real.exp_add,Real.exp_le_exp,j]
    refine ⟨Real.exp_pos _,?_,?_⟩ <;> linarith only [i.1,i.2,k,l]
  have E : s=∑ a ∈ range 10,pp a v*s := by rw [← sum_mul,ps,one_mul]
  refine (add_le_add E.le le_rfl).trans ?_
  --> ⊢ ∑ a ∈ range 10, pp a v * s + … ≤ FF v m
  rw [← sum_add_distrib]
  --> ⊢ ∑ x ∈ range 10, (pp x v * s + min (cor (dY x) (nZ x) (K x + s) (pl x) (pu x) (r x + o)) (cor (dY x) (nZ x) (K x + s) (pl x) (pu x) (if o < r x then r x - o else r x + o))) ≤ FF v m
  refine sum_le_sum fun a ha => ?_
  --> a : ℕ;  ha : a ∈ range 10
  --> ⊢ pp a v * s + min (cor (dY a) (nZ a) (K a + s) (pl a) (pu a) (r a + o)) (cor (dY a) (nZ a) (K a + s) (pl a) (pu a) (if o < r a then r a - o else r a + o)) ≤ (dY a * pp a v - nZ a) / ‖v - vv (nX a)‖ - pp a v * (de a + ‖gg a v - m‖ ^ 2 / 2)
  obtain ⟨A,Y,_⟩ := H a (mem_range.1 ha)
  --> A : 0 ≤ da a;  Y : 0 < dY a;  right✝ : (dY a / 3) ^ 2 / 2 ≤ de a
  have b : pl a≤pp a v ∧ pp a v≤pu a := pbd B ha
  have n := near h (vv (nX a))
  --> n : ‖c - vv (nX a)‖ - o ≤ ‖v - vv (nX a)‖ ∧ ‖v - vv (nX a)‖ ≤ ‖c - vv (nX a)‖ + o
  rw [← hr] at n
  --> n : r a - o ≤ ‖v - vv (nX a)‖ ∧ ‖v - vv (nX a)‖ ≤ r a + o
  have C := cor2 (K:=K a+s) b.1 b.2 Y (norm_sub_pos_iff.2 (nv a)) n ((Ne.ite_eq_left_iff (by decide)).1 (sum_eq_zero_iff.1 e1 a ha))
  --> C : min (cor (dY a) (nZ a) (K a + s) (pl a) (pu a) (r a + o)) (cor (dY a) (nZ a) (K a + s) (pl a) (pu a) (if o < r a then r a - o else r a + o)) ≤ (dY a * pp a v - nZ a) / ‖v - vv (nX a)‖ - pp a v * (K a + s)
  have k : ‖gg a v-gg a c‖≤da a*o := by
    rw [gg,gg,← smul_sub,sub_sub_sub_cancel_right,norm_smul,Real.norm_of_nonneg A]; /-> ⊢ da a * ‖v - c‖ ≤ da a * o -/ gcongr
  have k2 : de a+‖gg a v-m‖^2/2≤K a := by
    simp only [K,hg]; gcongr; /-> ⊢ ‖gg a v - m‖ ≤ ‖gg a c - m‖ + da a * o -/ exact (near k m).2
  nlinarith only [C,k2,ppp a v]
lemma half {x h t : ℝ} (a : x≤t ∧ t≤x+h) : ∃ i ∈ range 2,x+(i:ℕ)*(h/2)≤t ∧ t≤x+(i:ℕ)*(h/2)+h/2 := by
  rcases le_total t (x+h/2) with b|b
  --> b : t ≤ x + h / 2
  · exact ⟨0,by simp,by simp [a.1,b]⟩
  --> b : x + h / 2 ≤ t
  · refine ⟨1,by simp,?_,?_⟩ <;> push_cast <;> linarith [a.2]
lemma treeg (H : Par) (v : Space) (n) : ∀ x y z h : ℝ, (x≤v 0 ∧ v 0≤x+h) → (y≤v 1 ∧ v 1≤y+h) → (z≤v 2 ∧ v 2≤z+h) → tree n x y z h=0 → Good v := by
  induction n with
  --> ⊢ ∀ (x y z h : ℝ), x ≤ v.ofLp 0 ∧ v.ofLp 0 ≤ x + h → y ≤ v.ofLp 1 ∧ v.ofLp 1 ≤ y + h → z ≤ v.ofLp 2 ∧ v.ofLp 2 ≤ z + h → tree 0 x y z h = 0 → Good v
  | zero => intro x y z h _ _ _ e; rw [tree] at e; /-> x y z h : ℝ;  a✝² : x ≤ v.ofLp 0 ∧ v.ofLp 0 ≤ x + h;  a✝¹ : y ≤ v.ofLp 1 ∧ v.ofLp 1 ≤ y + h;  a✝ : z ≤ v.ofLp 2 ∧ v.ofLp 2 ≤ z + h;  e : (if 0 = 0 then 1 else if bx (x + h / 2) (y + h / 2) (z + h / 2) (0.86603 * h) = 0 then 0 else ∑ i ∈ range 2, ∑ j ∈ range 2, ∑ k ∈ range 2, tree (0 - 1) (x + ↑i * (h / 2)) (y + ↑j * (h / 2)) (z + ↑k * (h / 2)) (h / 2)) = 0 -/ simp at e
  | succ n I =>
    --> I : ∀ (x y z h : ℝ), x ≤ v.ofLp 0 ∧ v.ofLp 0 ≤ x + h → y ≤ v.ofLp 1 ∧ v.ofLp 1 ≤ y + h → z ≤ v.ofLp 2 ∧ v.ofLp 2 ≤ z + h → tree n x y z h = 0 → Good v
    --> ⊢ ∀ (x y z h : ℝ), x ≤ v.ofLp 0 ∧ v.ofLp 0 ≤ x + h → y ≤ v.ofLp 1 ∧ v.ofLp 1 ≤ y + h → z ≤ v.ofLp 2 ∧ v.ofLp 2 ≤ z + h → tree (n + 1) x y z h = 0 → Good v
    intro x y z h a b c e
    --> x y z h : ℝ;  a : x ≤ v.ofLp 0 ∧ v.ofLp 0 ≤ x + h;  b : y ≤ v.ofLp 1 ∧ v.ofLp 1 ≤ y + h
    --> c : z ≤ v.ofLp 2 ∧ v.ofLp 2 ≤ z + h;  e : tree (n + 1) x y z h = 0
    rw [tree,if_neg (by omega)] at e
    --> e : (if bx (x + h / 2) (y + h / 2) (z + h / 2) (0.86603 * h) = 0 then 0 else ∑ i ∈ range 2, ∑ j ∈ range 2, ∑ k ∈ range 2, tree (n + 1 - 1) (x + ↑i * (h / 2)) (y + ↑j * (h / 2)) (z + ↑k * (h / 2)) (h / 2)) = 0
    split_ifs at e with q
    --> q : bx (x + h / 2) (y + h / 2) (z + h / 2) (0.86603 * h) = 0;  e : 0 = 0
    · refine bxg H (c:=!₂[x+h/2,y+h/2,z+h/2]) ?_ q
      --> ⊢ ‖v - !₂[x + h / 2, y + h / 2, z + h / 2]‖ ≤ 0.86603 * h
      rw [← disn,dis,Real.sqrt_le_left (by linarith [a.1,a.2])]
      --> ⊢ (v - !₂[x + h / 2, y + h / 2, z + h / 2]).ofLp 0 * (v - !₂[x + h / 2, y + h / 2, z + h / 2]).ofLp 0 + (v - !₂[x + h / 2, y + h / 2, z + h / 2]).ofLp 1 * (v - !₂[x + h / 2, y + h / 2, z + h / 2]).ofLp 1 + (v - !₂[x + h / 2, y + h / 2, z + h / 2]).ofLp 2 * (v - !₂[x + h / 2, y + h / 2, z + h / 2]).ofLp 2 ≤ (0.86603 * h) ^ 2
      have f {x t : ℝ} (a : x≤t ∧ t≤x+h) := mul_nonneg (sub_nonneg.2 a.1) (sub_nonneg.2 a.2)
      --> f : ∀ {x t : ℝ}, x ≤ t ∧ t ≤ x + h → 0 ≤ (t - x) * (x + h - t)
      simp
      --> ⊢ (v.ofLp 0 - (x + h / 2)) * (v.ofLp 0 - (x + h / 2)) + (v.ofLp 1 - (y + h / 2)) * (v.ofLp 1 - (y + h / 2)) + (v.ofLp 2 - (z + h / 2)) * (v.ofLp 2 - (z + h / 2)) ≤ (0.86603 * h) ^ 2
      nlinarith only [f a,f b,f c,sq_nonneg h]
    --> q : ¬bx (x + h / 2) (y + h / 2) (z + h / 2) (0.86603 * h) = 0
    --> e : ∑ i ∈ range 2, ∑ j ∈ range 2, ∑ k ∈ range 2, tree (n + 1 - 1) (x + ↑i * (h / 2)) (y + ↑j * (h / 2)) (z + ↑k * (h / 2)) (h / 2) = 0
    · obtain ⟨i,hi,a⟩ := half a
      --> i : ℕ;  hi : i ∈ range 2;  a : x + ↑i * (h / 2) ≤ v.ofLp 0 ∧ v.ofLp 0 ≤ x + ↑i * (h / 2) + h / 2
      obtain ⟨j,hj,b⟩ := half b
      --> j : ℕ;  hj : j ∈ range 2;  b : y + ↑j * (h / 2) ≤ v.ofLp 1 ∧ v.ofLp 1 ≤ y + ↑j * (h / 2) + h / 2
      obtain ⟨k,hk,c⟩ := half c
      --> k : ℕ;  hk : k ∈ range 2;  c : z + ↑k * (h / 2) ≤ v.ofLp 2 ∧ v.ofLp 2 ≤ z + ↑k * (h / 2) + h / 2
      simp only [sum_eq_zero_iff] at e
      --> e : ∀ i ∈ range 2, ∀ i_1 ∈ range 2, ∀ i_2 ∈ range 2, tree (n + 1 - 1) (x + ↑i * (h / 2)) (y + ↑i_1 * (h / 2)) (z + ↑i_2 * (h / 2)) (h / 2) = 0
      exact I _ _ _ _ a b c (e i hi j hj k hk)
lemma allg (H : N.Facts) (v) : Good v := by
  obtain ⟨H,Q,A,M,T,_⟩ := H
  --> H : ∀ a < 10, 0 ≤ da a ∧ 0 < dY a ∧ (dY a / 3) ^ 2 / 2 ≤ de a
  --> Q : ∀ a < 24, 0 < dv a ∧ dis (dQ a 0) (dQ a 1) (dQ a 2) ≤ 30
  --> A : ∀ a < 10, 0 ≤ nZ a ∧ dis (nX a 0) (nX a 1) (nX a 2) ≤ 10 ∧ dis (dC a 0) (dC a 1) (dC a 2) ≤ 10 ∧ (da a = 0 ∧ de a ≤ 2e-2 ∨ 0.4 ≤ da a ∧ da a ≤ 4 ∧ db a ≤ 10 ∧ de a ≤ 10)
  --> M : da 9 = 0 ∧ db 9 = 0 ∧ mu0 ≤ ∑ a ∈ range 10, (-nZ a / 40 - 2e-2) + ∑ a ∈ range 24, min 0 (dq a) / 20 - 1 / √(2 * Real.pi * 100)
  --> T : ∀ i < 1000000, tree 20 (-50 + ↑(i / 10000)) (-50 + ↑(i / 100 % 100)) (-50 + ↑(i % 100)) 1 = 0
  --> right✝ : low ≤ 22 * mu0 - 2 * trc - har / 2 + enn ∧ True
  rcases lt_or_ge ‖v‖ 50 with h|h
  --> h : ‖v‖ < 50
  · have f (k) : ∃ i : ℕ,i<100 ∧ -50+(i:ℝ)≤v k ∧ v k≤ -50+(i:ℝ)+1 := by
      obtain ⟨a,b⟩ := abs_lt.1 ((PiLp.norm_apply_le v k).trans_lt h)
      --> a : -50 < v.ofLp k;  b : v.ofLp k < 50
      have p : 0≤v k+50 := by linarith
      exact ⟨⌊v k+50⌋₊,(Nat.floor_lt p).2 (by push_cast; linarith),by linarith [Nat.floor_le p],by linarith [Nat.lt_floor_add_one (v k+50)]⟩
    choose i a b using f
    --> i : Fin 3 → ℕ;  a : ∀ (k : Fin 3), i k < 100
    --> b : ∀ (k : Fin 3), -50 + ↑(i k) ≤ v.ofLp k ∧ v.ofLp k ≤ -50 + ↑(i k) + 1
    exact treeg H v 20 _ _ _ _ (b 0) (b 1) (b 2) (by
      --> ⊢ tree 20 (-50 + ↑(i 0)) (-50 + ↑(i 1)) (-50 + ↑(i 2)) 1 = 0
      have := a 0; have := a 1; have := a 2
      --> this✝¹ : i 0 < 100;  this✝ : i 1 < 100;  this : i 2 < 100
      obtain ⟨n,l,x,y,z⟩ : ∃ n,n<1000000 ∧ n/10000=i 0 ∧ n/100%100=i 1 ∧ n%100=i 2 := ⟨i 0*10000+i 1*100+i 2,by omega⟩
      rw [← x,← y,← z]; /-> ⊢ tree 20 (-50 + ↑(n / 10000)) (-50 + ↑(n / 100 % 100)) (-50 + ↑(n % 100)) 1 = 0 -/ exact T n l)
  --> h : 50 ≤ ‖v‖
  have d (f : ℕ → ℝ) : 50-dis (f 0) (f 1) (f 2)≤‖v-vv f‖ := by
    have : dis (f 0) (f 1) (f 2)=_ := disn (vv f)
    --> this : dis (f 0) (f 1) (f 2) = ‖vv f‖
    linarith [norm_sub_norm_le v (vv f)]
  refine fun _ => ⟨100,by norm_num,0,M.2.2.trans ?_⟩
  --> x✝ : ∀ (a : ℕ), v ≠ vv (nX a)
  --> ⊢ ∑ a ∈ range 10, (-nZ a / 40 - 2e-2) + ∑ a ∈ range 24, min 0 (dq a) / 20 - 1 / √(2 * Real.pi * 100) ≤ FF v 0 + Ph v 100
  rw [add_sub_assoc]
  --> ⊢ ∑ a ∈ range 10, (-nZ a / 40 - 2e-2) + (∑ a ∈ range 24, min 0 (dq a) / 20 - 1 / √(2 * Real.pi * 100)) ≤ FF v 0 + Ph v 100
  refine add_le_add (sum_le_sum fun a ha => ?_) (sub_le_sub_right (sum_le_sum fun a ha => ?_) _)
  --> a : ℕ;  ha : a ∈ range 10
  --> ⊢ -nZ a / 40 - 2e-2 ≤ (dY a * pp a v - nZ a) / ‖v - vv (nX a)‖ - pp a v * (de a + ‖gg a v - 0‖ ^ 2 / 2)
  · obtain ⟨z,x,c,o⟩ := A a (mem_range.1 ha)
    --> z : 0 ≤ nZ a;  x : dis (nX a 0) (nX a 1) (nX a 2) ≤ 10;  c : dis (dC a 0) (dC a 1) (dC a 2) ≤ 10
    --> o : da a = 0 ∧ de a ≤ 2e-2 ∨ 0.4 ≤ da a ∧ da a ≤ 4 ∧ db a ≤ 10 ∧ de a ≤ 10
    obtain ⟨a0,y,_⟩ := H a (mem_range.1 ha)
    --> a0 : 0 ≤ da a;  y : 0 < dY a;  right✝ : (dY a / 3) ^ 2 / 2 ≤ de a
    have p := ppp a v
    --> p : 0 < pp a v
    have r : 40≤‖v-vv (nX a)‖ := by linarith [d (nX a)]
    have R : 40≤‖v-vv (dC a)‖ := by linarith [d (dC a)]
    apply sub_le_sub
    --> ⊢ -nZ a / 40 ≤ (dY a * pp a v - nZ a) / ‖v - vv (nX a)‖
    · rw [div_le_div_iff₀ (by norm_num) (by linarith)]; /-> ⊢ -nZ a * ‖v - vv (nX a)‖ ≤ (dY a * pp a v - nZ a) * 40 -/ nlinarith only [r,z,mul_pos y p]
    --> ⊢ pp a v * (de a + ‖gg a v - 0‖ ^ 2 / 2) ≤ 2e-2
    rw [sub_zero,gg,norm_smul,Real.norm_of_nonneg a0]
    --> ⊢ pp a v * (de a + (da a * ‖v - vv (dC a)‖) ^ 2 / 2) ≤ 2e-2
    rcases o with ⟨o,e⟩|⟨a1,a2,b,e⟩
    --> o : da a = 0;  e : de a ≤ 2e-2
    · have := single_le_sum (fun b _ => (ppp b v).le) ha
      --> this : pp a v ≤ ∑ x ∈ range 10, pp x v
      rw [ps] at this
      --> this : pp a v ≤ 1
      rw [o]; /-> ⊢ pp a v * (de a + (0 * ‖v - vv (dC a)‖) ^ 2 / 2) ≤ 2e-2 -/ nlinarith only [this,p,e]
    --> a1 : 0.4 ≤ da a;  a2 : da a ≤ 4;  b : db a ≤ 10;  e : de a ≤ 10
    have S : 1≤∑ b ∈ range 10,GG b v := le_trans (by simp [GG,M.1,M.2.1]) (single_le_sum (a:=9) (fun b _ => (Gp b v).le) (by simp))
    have P : pp a v≤GG a v := div_le_self (Gp _ _).le S
    rw [GG,← neg_sub,Real.exp_neg,← one_div,le_div_iff₀ (Real.exp_pos _)] at P
    --> P : pp a v * Real.exp (da a * ‖v - vv (dC a)‖ ^ 2 - db a) ≤ 1
    generalize ‖v-vv (dC a)‖=s at R P ⊢
    --> s : ℝ;  R : 40 ≤ s;  P : pp a v * Real.exp (da a * s ^ 2 - db a) ≤ 1
    --> ⊢ pp a v * (de a + (da a * s) ^ 2 / 2) ≤ 2e-2
    have s2 : 1600≤ s^2 := by nlinarith only [R]
    have t1 : 640≤da a*s^2 := by nlinarith only [s2,a1]
    rw [show (da a*s)^2=da a*(da a*s^2) by ring]
    --> ⊢ pp a v * (de a + da a * (da a * s ^ 2) / 2) ≤ 2e-2
    generalize da a*s^2=t at t1 P ⊢
    --> t : ℝ;  t1 : 640 ≤ t;  P : pp a v * Real.exp (t - db a) ≤ 1  ⊢ pp a v * (de a + da a * t / 2) ≤ 2e-2
    have E := (Real.quadratic_le_exp_of_nonneg (x:=t-10) (by linarith)).trans (Real.exp_le_exp.2 (show t-10≤t-db a by linarith))
    --> E : 1 + (t - 10) + (t - 10) ^ 2 / 2 ≤ Real.exp (t - db a)
    have : de a+da a*t/2≤0.02*Real.exp (t-db a) := by nlinarith only [E,t1,a2,e]
    nlinarith only [this,P,p]
  --> a : ℕ;  ha : a ∈ range 24
  --> ⊢ min 0 (dq a) / 20 ≤ dq a * softCoulomb (1 / √(100 + dv a)) ‖v - vv (dQ a)‖
  · have r : 20≤‖v-vv (dQ a)‖ := by linarith [d (dQ a),(Q a (mem_range.1 ha)).2]
    have m : 0≤1/√(100+dv a) := by positivity
    have l := softCoulomb_nonneg m ‖v-vv (dQ a)‖
    --> l : 0 ≤ softCoulomb (1 / √(100 + dv a)) ‖v - vv (dQ a)‖
    have u := (sanit m (by norm_num) r).trans (softCoulomb_le _ (by norm_num))
    --> u : softCoulomb (1 / √(100 + dv a)) ‖v - vv (dQ a)‖ ≤ 1 / 20
    nlinarith only [l,u,min_le_left 0 (dq a),min_le_right 0 (dq a)]
end

-- Module L
section
open QM Numerics Finset
noncomputable def ch (a : ℕ) (x : Space) := √(pp a x)
noncomputable def MM (x : Space) (k : Fin 3) := ∑ a ∈ range 10,pp a x*gg a x k
lemma ch2 (a x) : ch a x^2=pp a x := Real.sq_sqrt (ppp a x).le
lemma Gs (a) : ContDiff ℝ (⊤:ℕ∞) (GG a) := (contDiff_const.sub (contDiff_const.mul ((contDiff_id.sub contDiff_const).norm_sq ℝ))).exp
lemma pps (a) : ContDiff ℝ (⊤:ℕ∞) (pp a) := (Gs a).div (ContDiff.sum fun b _ => Gs b) fun x => (Sp x).ne'
lemma chs (a) : ContDiff ℝ (⊤:ℕ∞) (ch a) := (pps a).sqrt fun x => (ppp a x).ne'
lemma p1 {a} (h : a ∈ range 10) (x) : pp a x≤1 := (single_le_sum (fun b _ => (ppp b x).le) h).trans (ps x).le
lemma chd (a x k) : pd (unit k) (ch a) x^2=pp a x*(gg a x k-MM x k)^2 := by
  have G (a) : HasDerivAt (fun t : ℝ => GG a (x+t • unit k)) (-2*(GG a x*gg a x k)) 0 := by
    have := ((((((hasDerivAt_id (0:ℝ)).smul_const (unit k)).const_add x).sub_const (vv (dC a))).norm_sq.const_mul (da a)).const_sub (db a)).exp
    --> this : HasDerivAt (fun x_1 => Real.exp (db a - da a * ‖x + id x_1 • unit k - vv (dC a)‖ ^ 2)) (Real.exp (db a - da a * ‖x + id 0 • unit k - vv (dC a)‖ ^ 2) * -(da a * (2 * inner ℝ (x + id 0 • unit k - vv (dC a)) (1 • unit k)))) 0
    refine this.congr_deriv ?_
    --> ⊢ Real.exp (db a - da a * ‖x + id 0 • unit k - vv (dC a)‖ ^ 2) * -(da a * (2 * inner ℝ (x + id 0 • unit k - vv (dC a)) (1 • unit k))) = -2 * (GG a x * (gg a x).ofLp k)
    simp [GG,gg,unit,EuclideanSpace.inner_single_right]; /-> ⊢ Real.exp (db a - da a * ‖x - vv (dC a)‖ ^ 2) * (da a * (2 * (x.ofLp k - (vv (dC a)).ofLp k))) = 2 * (Real.exp (db a - da a * ‖x - vv (dC a)‖ ^ 2) * (da a * (x.ofLp k - (vv (dC a)).ofLp k))) -/ ring
  have P : HasDerivAt (fun t : ℝ => pp a (x+t • unit k)) (-2*pp a x*(gg a x k-MM x k)) 0 := by
    refine ((G a).div (HasDerivAt.fun_sum (u:=range 10) fun b _ => G b) (Sp _).ne').congr_deriv ?_
    --> ⊢ (-2 * (GG a x * (gg a x).ofLp k) * ∑ i ∈ range 10, GG i (x + 0 • unit k) - GG a (x + 0 • unit k) * ∑ i ∈ range 10, -2 * (GG i x * (gg i x).ofLp k)) / (∑ i ∈ range 10, GG i (x + 0 • unit k)) ^ 2 = -2 * pp a x * ((gg a x).ofLp k - MM x k)
    simp only [zero_smul,add_zero,MM,pp,div_mul_eq_mul_div,← sum_div,← mul_sum]
    --> ⊢ (-2 * (GG a x * (gg a x).ofLp k) * ∑ x_1 ∈ range 10, GG x_1 x - GG a x * (-2 * ∑ i ∈ range 10, GG i x * (gg i x).ofLp k)) / (∑ x_1 ∈ range 10, GG x_1 x) ^ 2 = -2 * (GG a x / ∑ x_1 ∈ range 10, GG x_1 x) * ((gg a x).ofLp k - (∑ i ∈ range 10, GG i x * (gg i x).ofLp k) / ∑ x_1 ∈ range 10, GG x_1 x)
    have := Sp x
    --> this : 0 < ∑ b ∈ range 10, GG b x
    field_simp; /-> ⊢ GG a x * (-((gg a x).ofLp k * ∑ x_1 ∈ range 10, GG x_1 x) - -∑ x_1 ∈ range 10, GG x_1 x * (gg x_1 x).ofLp k) = -(GG a x * ((gg a x).ofLp k * ∑ x_1 ∈ range 10, GG x_1 x - ∑ x_1 ∈ range 10, GG x_1 x * (gg x_1 x).ofLp k)) -/ ring
  rw [pd_of_line ((chs a).differentiable (by simp) x) (P.sqrt (ppp _ _).ne')]
  --> ⊢ (-2 * pp a x * ((gg a x).ofLp k - MM x k) / (2 * √(pp a (x + 0 • unit k)))) ^ 2 = …
  have := ppp a x
  --> this : 0 < pp a x
  simp only [zero_smul,add_zero,div_pow,mul_pow,Real.sq_sqrt this.le]
  --> ⊢ (-2) ^ 2 * pp a x ^ 2 * ((gg a x).ofLp k - MM x k) ^ 2 / (2 ^ 2 * pp a x) = …
  field_simp
noncomputable def loc (x : Space) := ∑ a ∈ range 10,gradSq (ch a) x
lemma locl (x m) : loc x≤∑ a ∈ range 10,pp a x*‖gg a x-m‖^2 := by
  simp only [loc,gradSq,chd,EuclideanSpace.real_norm_sq_eq,mul_sum]
  --> ⊢ ∑ a ∈ range 10, ∑ x_1, pp a x * ((gg a x).ofLp x_1 - MM x x_1) ^ 2 ≤ ∑ x_1 ∈ range 10, ∑ i, pp x_1 x * (gg x_1 x - m).ofLp i ^ 2
  rw [sum_comm,sum_comm (s:=range 10)]
  --> ⊢ ∑ y, ∑ x_1 ∈ range 10, pp x_1 x * ((gg x_1 x).ofLp y - MM x y) ^ 2 ≤ ∑ y, ∑ x_1 ∈ range 10, pp x_1 x * (gg x_1 x - m).ofLp y ^ 2
  refine sum_le_sum fun k _ => ?_
  --> k : Fin 3;  x✝ : k ∈ univ
  --> ⊢ ∑ x_1 ∈ range 10, pp x_1 x * ((gg x_1 x).ofLp k - MM x k) ^ 2 ≤ ∑ x_1 ∈ range 10, pp x_1 x * (gg x_1 x - m).ofLp k ^ 2
  have e (t) : ∑ a ∈ range 10,pp a x*(gg a x k-t)^2=∑ a ∈ range 10,pp a x*gg a x k^2-2*t*MM x k+t^2*∑ a ∈ range 10,pp a x := by
    simp only [MM,sum_range_succ,sum_range_zero]; ring
  simp only [PiLp.sub_apply,e,ps]; /-> ⊢ ∑ x_1 ∈ range 10, pp x_1 x * (gg x_1 x).ofLp k ^ 2 - 2 * MM x k * MM x k + MM x k ^ 2 * 1 ≤ ∑ x_1 ∈ range 10, pp x_1 x * (gg x_1 x).ofLp k ^ 2 - 2 * m.ofLp k * MM x k + m.ofLp k ^ 2 * 1 -/ nlinarith [sq_nonneg (MM x k-m k)]
lemma locw : Weight loc := by
  refine Weight.mono (g:=fun x => ∑ a ∈ range 10,da a^2*‖x-vv (dC a)‖^2) (by fun_prop) (Measurable.aestronglyMeasurable ?_) fun x => ?_
  --> ⊢ Measurable loc
  · exact Finset.measurable_sum _ fun a _ => Finset.measurable_sum _ fun k _ => (measurable_fderiv_apply_const ℝ _ _).pow_const 2
  --> x : Space  ⊢ |loc x| ≤ ∑ a ∈ range 10, da a ^ 2 * ‖x - vv (dC a)‖ ^ 2
  rw [abs_of_nonneg (by unfold loc gradSq; /-> ⊢ 0 ≤ ∑ a ∈ range 10, ∑ k, pd (unit k) (ch a) x ^ 2 -/ positivity)]
  --> ⊢ loc x ≤ ∑ a ∈ range 10, da a ^ 2 * ‖x - vv (dC a)‖ ^ 2
  refine (locl x 0).trans (sum_le_sum fun a h => (mul_le_of_le_one_left (sq_nonneg _) (p1 h x)).trans ?_)
  --> a : ℕ;  h : a ∈ range 10  ⊢ ‖gg a x - 0‖ ^ 2 ≤ da a ^ 2 * ‖x - vv (dC a)‖ ^ 2
  simp [gg,norm_smul,mul_pow]
noncomputable def VA (a : ℕ) (x : Space) := pp a x*(de a+ -dY a/‖x-vv (nX a)‖)
lemma VAw {a} (h : a ∈ range 10) : Weight (VA a) := by
  have := (pps a).continuous.measurable
  --> this : Measurable (pp a)
  refine Weight.mono (g:=fun x => |de a|+|dY a|/‖x-vv (nX a)‖) (by fun_prop) (Measurable.aestronglyMeasurable (by unfold VA; fun_prop)) fun x => ?_
  --> x : Space  ⊢ |VA a x| ≤ |de a| + |dY a| / ‖x - vv (nX a)‖
  rw [VA,abs_mul,abs_of_pos (ppp a x)]
  --> ⊢ pp a x * |de a + -dY a / ‖x - vv (nX a)‖| ≤ |de a| + |dY a| / ‖x - vv (nX a)‖
  refine (mul_le_of_le_one_left (abs_nonneg _) (p1 h x)).trans ((abs_add_le _ _).trans ?_)
  --> ⊢ |de a| + |-dY a / ‖x - vv (nX a)‖| ≤ |de a| + |dY a| / ‖x - vv (nX a)‖
  simp [abs_div]
noncomputable def VV (x : Space) := loc x/2+∑ a ∈ range 10,VA a x
lemma VVw : Weight VV := (locw.div_const 2).add (Weight.sum _ fun _ h => VAw h)
noncomputable def orb (i : ℕ × ℕ × ℤ × ℕ) (x : Space) := hydrogenState (dY i.1) i.2 (x-vv (nX i.1))*ch i.1 x
lemma oneb (H : Par) (u : Space → ℝ) (hu : Test u) : 0≤form₁ VV u u+∑ i ∈ range 10 ×ˢ hydrogenShells 2,wt i.1 (i.2.2.2+i.2.1)*(∫ x,orb i x*u x)^2 := by
  obtain ⟨f,hf⟩ : ∃ f : ℕ → Space → ℝ,f=fun a x => ch a x*u x := ⟨_,rfl⟩
  have t (a) : Test (f a) := hf ▸ hu.smooth_mul (chs a)
  have E : form₁ VV u u=∑ a ∈ range 10,form₁ (fun x => de a+ -dY a/‖x-vv (nX a)‖) (f a) (f a) := by
    unfold form₁
    --> ⊢ ∫ (x : Space), ∑ k, pd (unit k) u x * pd (unit k) u x / 2 + VV x * (u x * u x) = ∑ a ∈ range 10, ∫ (x : Space), ∑ k, pd (unit k) (f a) x * pd (unit k) (f a) x / 2 + … x * (f a x * f a x)
    rw [← integral_finsetSum _ (by intro a _; have := t a; /-> a : ℕ;  a✝ : a ∈ range 10;  this : Test (f a)  ⊢ Integrable (fun x => …) volume -/ fun_prop)]
    --> ⊢ … = ∫ (a : Space), ∑ i ∈ range 10, (∑ k, pd (unit k) (f i) a * pd (unit k) (f i) a / 2 + (fun x => de i + -dY i / ‖x - vv (nX i)‖) a * (f i a * f i a))
    congr 1; funext x
    --> x : Space
    --> ⊢ … = ∑ i ∈ range 10, (∑ k, pd (unit k) (f i) x * pd (unit k) (f i) x / 2 + … x * (f i x * f i x))
    have I (k) := ims (range 10) (χ:=ch) (fun a _ => (chs a).differentiable (by simp) x) (by simp only [ch2,ps,implies_true]) (hu.smooth.differentiable (by simp) x) (unit k)
    --> I : ∀ (k : Fin 3), ∑ a ∈ range 10, pd (unit k) (fun y => ch a y * u y) x ^ 2 = pd (unit k) u x ^ 2 + (∑ a ∈ range 10, pd (unit k) (ch a) x ^ 2) * u x ^ 2
    simp only [hf,VV,VA,loc,gradSq,← ch2,Fin.sum_univ_three,sum_range_succ,sum_range_zero] at I ⊢
    linear_combination -(I 0+I 1+I 2)/2
  rw [E,sum_product,← sum_add_distrib]
  --> ⊢ 0 ≤ ∑ x ∈ range 10, (form₁ (fun x_1 => de x + -dY x / ‖x_1 - vv (nX x)‖) (f x) (f x) + ∑ y ∈ hydrogenShells 2, wt (x, y).1 ((x, y).2.2.2 + (x, y).2.1) * (∫ (x_1 : Space), orb (x, y) x_1 * u x_1) ^ 2)
  refine sum_nonneg fun a ha => ?_
  --> a : ℕ;  ha : a ∈ range 10
  --> ⊢ 0 ≤ form₁ (fun x => de a + -dY a / ‖x - vv (nX a)‖) (f a) (f a) + ∑ y ∈ hydrogenShells 2, wt (a, y).1 ((a, y).2.2.2 + (a, y).2.1) * (∫ (x : Space), orb (a, y) x * u x) ^ 2
  obtain ⟨_,y,e⟩ := H a (mem_range.1 ha)
  --> left✝ : 0 ≤ da a;  y : 0 < dY a;  e : (dY a / 3) ^ 2 / 2 ≤ de a
  have T := t a
  --> T : Test (f a)
  have o (q x) : orb (a,q) x*u x=hydrogenState (dY a) q (x-vv (nX a))*f a x := by simp [orb,hf,mul_assoc]
  simp only [o]
  --> ⊢ 0 ≤ … + ∑ x ∈ hydrogenShells 2, wt a (x.2.2 + x.1) * (∫ (x_1 : Space), hydrogenState (dY a) x (x_1 - vv (nX a)) * f a x_1) ^ 2
  generalize f a=g at T
  --> g : Space → ℝ;  T : Test g
  --> ⊢ 0 ≤ form₁ … g g + ∑ x ∈ hydrogenShells 2, wt a (x.2.2 + x.1) * (∫ (x_1 : Space), … * g x_1) ^ 2
  have S := hydrogen_shells y (vv (nX a)) 2 T
  --> S : (bohrLevel (dY a) 2 * ∫ (x : Space), g x ^ 2) - ∑ q ∈ hydrogenShells 2, (bohrLevel (dY a) 2 - bohrLevel (dY a) (q.2.2 + q.1)) * (∫ (x : Space), hydrogenState (dY a) q (x - vv (nX a)) * g x) ^ 2 ≤ form₁ (fun x => -dY a / ‖x - vv (nX a)‖) g g
  have B := bessel_of_gram_le (μ:=volume) (f:=g) (u:=fun q x => hydrogenState (dY a) q (x-vv (nX a))) (hydrogenShells 2)
    (fun q h => by have := trial_hydrogenState y h; exact Decays₂.memLp (by fun_prop)) (fun c => sum_le_sum fun p hp => by
      --> c : ℕ × ℤ × ℕ → ℝ;  p : ℕ × ℤ × ℕ;  hp : p ∈ hydrogenShells 2
      --> ⊢ ∑ j ∈ hydrogenShells 2, (c p * ∫ (x : Space), hydrogenState (dY a) p (x - vv (nX a)) * hydrogenState (dY a) j (x - vv (nX a))) * c j ≤ c p ^ 2
      rw [sum_congr rfl fun q hq => by rw [integral_sub_right_eq_self (fun x => hydrogenState (dY a) p x*hydrogenState (dY a) q x),hydrogenState_orthonormal y hp hq]]
      --> ⊢ ∑ q ∈ hydrogenShells 2, (c p * if p = q then 1 else 0) * c q ≤ c p ^ 2
      simp [hp,sq]) (Decays₂.memLp (by fun_prop))
  --> B : ∑ i ∈ hydrogenShells 2, (∫ (x : Space), hydrogenState (dY a) i (x - vv (nX a)) * g x) ^ 2 ≤ ∫ (x : Space), g x ^ 2
  rw [form₁_self (by fun_prop) T.trial] at S ⊢
  --> S : … ≤ (∫ (x : Space), gradSq g x) / 2 + ∫ (x : Space), -dY a / ‖x - vv (nX a)‖ * g x ^ 2
  --> ⊢ 0 ≤ ((∫ (x : Space), gradSq g x) / 2 + ∫ (x : Space), (de a + -dY a / ‖x - vv (nX a)‖) * g x ^ 2) + …
  simp only [add_mul]
  --> ⊢ 0 ≤ ((∫ (x : Space), gradSq g x) / 2 + ∫ (x : Space), de a * g x ^ 2 + -dY a / ‖x - vv (nX a)‖ * g x ^ 2) + …
  rw [integral_add (by fun_prop) (by fun_prop),integral_const_mul]
  --> ⊢ 0 ≤ (∫ (x : Space), gradSq g x) / 2 + ((de a * ∫ (a : Space), g a ^ 2) + ∫ (a_1 : Space), -dY a / ‖a_1 - vv (nX a)‖ * g a_1 ^ 2) + …
  have D : 0≤de a+bohrLevel (dY a) 2 := by norm_num [bohrLevel]; /-> ⊢ 0 ≤ de a + -(dY a / 3) ^ 2 / 2 -/ linarith
  have W (c : ℕ × ℤ × ℕ → ℝ) : ∑ q ∈ hydrogenShells 2,(bohrLevel (dY a) 2-bohrLevel (dY a) (q.2.2+q.1))*c q^2≤(de a+bohrLevel (dY a) 2)*∑ q ∈ hydrogenShells 2,c q^2+∑ q ∈ hydrogenShells 2,wt a (q.2.2+q.1)*c q^2 := by
    rw [mul_sum,← sum_add_distrib]
    --> ⊢ … ≤ ∑ x ∈ hydrogenShells 2, ((de a + bohrLevel (dY a) 2) * c x ^ 2 + wt a (x.2.2 + x.1) * c x ^ 2)
    refine sum_le_sum fun q _ => ?_
    --> q : ℕ × ℤ × ℕ;  x✝ : q ∈ hydrogenShells 2
    --> ⊢ … ≤ (de a + bohrLevel (dY a) 2) * c q ^ 2 + wt a (q.2.2 + q.1) * c q ^ 2
    rw [← add_mul]
    --> ⊢ … ≤ (de a + bohrLevel (dY a) 2 + wt a (q.2.2 + q.1)) * c q ^ 2
    refine mul_le_mul_of_nonneg_right ?_ (sq_nonneg _)
    --> ⊢ bohrLevel (dY a) 2 - bohrLevel (dY a) (q.2.2 + q.1) ≤ de a + bohrLevel (dY a) 2 + wt a (q.2.2 + q.1)
    have : _≤wt a (q.2.2+q.1) := le_max_right _ _
    --> this : (dY a / (↑(q.2.2 + q.1) + 1)) ^ 2 / 2 - de a ≤ wt a (q.2.2 + q.1)
    unfold bohrLevel; /-> ⊢ -(dY a / (↑2 + 1)) ^ 2 / 2 - -(dY a / (↑(q.2.2 + q.1) + 1)) ^ 2 / 2 ≤ de a + -(dY a / (↑2 + 1)) ^ 2 / 2 + wt a (q.2.2 + q.1) -/ linarith
  linarith [W fun q => ∫ x,hydrogenState (dY a) q (x-vv (nX a))*g x,mul_le_mul_of_nonneg_left B D]
lemma orbs (H : Par) (i) (h : i ∈ range 10 ×ˢ hydrogenShells 2) : Rapid (orb i) ∧ ∫ x,orb i x^2≤1 := by
  obtain ⟨a,q⟩ := mem_product.1 h
  --> a : i.1 ∈ range 10;  q : i.2 ∈ hydrogenShells 2
  have y := (H _ (mem_range.1 a)).2.1
  --> y : 0 < dY i.1
  have t := trial_hydrogenState y q
  --> t : Trial (hydrogenState (dY i.1) i.2)
  have R : Rapid fun x => hydrogenState (dY i.1) i.2 (x-vv (nX i.1)) := by fun_prop
  have b (x) : |orb i x|≤|hydrogenState (dY i.1) i.2 (x-vv (nX i.1))| := by
    rw [← sq_le_sq,orb,mul_pow,ch2]; /-> ⊢ hydrogenState (dY i.1) i.2 (x - vv (nX i.1)) ^ 2 * pp i.1 x ≤ hydrogenState (dY i.1) i.2 (x - vv (nX i.1)) ^ 2 -/ exact mul_le_of_le_one_right (sq_nonneg _) (p1 a x)
  have r : Rapid (orb i) := ⟨R.measurable.mul (chs _).continuous.measurable,fun n => (R.decay n).imp fun C c x => (mul_le_mul_of_nonneg_left (b x) (by positivity)).trans (c x)⟩
  refine ⟨r,(integral_mono r.memLp.integrable_sq R.memLp.integrable_sq fun x => sq_le_sq.2 (b x)).trans ?_⟩
  --> ⊢ ∫ (x : Space), hydrogenState (dY i.1) i.2 (x - vv (nX i.1)) ^ 2 ≤ 1
  rw [integral_sub_right_eq_self (fun x => hydrogenState (dY i.1) i.2 x^2)]
  --> ⊢ ∫ (x : Space), hydrogenState (dY i.1) i.2 x ^ 2 ∂volume ≤ 1
  simp [sq,hydrogenState_orthonormal y q q]
lemma FFl (x m) : FF x m+VV x≤ -(nuclei.map fun n => n.1/‖x-n.2‖).sum := by
  have l := locl x m
  --> l : loc x ≤ ∑ a ∈ range 10, pp a x * ‖gg a x - m‖ ^ 2
  have z : nZ 9=0 := by simp [nZ]
  rw [nuc_eq,sum_nucleiOf]
  --> ⊢ FF x m + VV x ≤ -∑ a ∈ range 9, (nZ a, !₂[nX a 0, nX a 1, nX a 2]).1 / ‖x - (nZ a, !₂[nX a 0, nX a 1, nX a 2]).2‖
  change _≤ -∑ a ∈ range 9,nZ a/‖x-vv (nX a)‖
  --> ⊢ FF x m + VV x ≤ -∑ a ∈ range 9, nZ a / ‖x - vv (nX a)‖
  simp only [FF,VV,VA,sum_range_succ,sum_range_zero,z] at l ⊢
  --> l : loc x ≤ 0 + pp 0 x * ‖gg 0 x - m‖ ^ 2 + pp 1 x * ‖gg 1 x - m‖ ^ 2 + pp 2 x * ‖gg 2 x - m‖ ^ 2 + pp 3 x * ‖gg 3 x - m‖ ^ 2 + pp 4 x * ‖gg 4 x - m‖ ^ 2 + pp 5 x * ‖gg 5 x - m‖ ^ 2 + pp 6 x * ‖gg 6 x - m‖ ^ 2 + pp 7 x * ‖gg 7 x - m‖ ^ 2 + pp 8 x * ‖gg 8 x - m‖ ^ 2 + pp 9 x * ‖gg 9 x - m‖ ^ 2
  --> ⊢ (long)
  linear_combination l/2
lemma lower (h : N.Facts) : low≤quantity := by
  have G := allg h
  --> G : ∀ (v : Space), Good v
  obtain ⟨H,Q,-,-,-,L⟩ := h
  --> H : ∀ a < 10, 0 ≤ da a ∧ 0 < dY a ∧ (dY a / 3) ^ 2 / 2 ≤ de a
  --> Q : ∀ a < 24, 0 < dv a ∧ dis (dQ a 0) (dQ a 1) (dQ a 2) ≤ 30
  --> L : low ≤ 22 * mu0 - 2 * trc - har / 2 + enn ∧ True
  refine le_trans (b:=22*mu0-2*trc-har/2+enn) L.1 ?_
  --> ⊢ 22 * mu0 - 2 * trc - har / 2 + enn ≤ quantity
  have R := regular_molecule 22 11 nuclei
  --> R : Regular (molecule 22 11 nuclei)
  refine R.le_groundEnergy_iff_states.2 fun ψ ⟨s,c,P,n⟩ => ?_
  --> ψ : (Fin 22 → Space) → ℝ;  x✝ : (molecule 22 11 nuclei).IsState ψ;  s : ContDiff ℝ (↑⊤) ψ
  --> c : HasCompactSupport ψ;  P : (molecule 22 11 nuclei).Allowed ψ
  --> n : ∫ (x : Fin 22 → Space), ψ x ^ 2 = 1
  --> ⊢ 22 * mu0 - 2 * trc - har / 2 + enn ≤ (molecule 22 11 nuclei).energy ψ
  have T : Test ψ := ⟨s,c⟩
  have F (s) := filling_squares (e:=0) (up:=11) (w:=fun i : ℕ × ℕ × ℤ × ℕ => wt i.1 (i.2.2.2+i.2.1)) s (by norm_num) P T VVw (fun i h => (orbs H i h).1) (fun _ _ => le_max_left _ _) (fun u hu => by rw [zero_mul]; /-> s : ℕ;  u : Space → ℝ;  hu : Test u  ⊢ 0 ≤ form₁ VV u u + ∑ a ∈ range 10 ×ˢ hydrogenShells 2, wt a.1 (a.2.2.2 + a.2.1) * (∫ (y : Space), orb a y * u y) ^ 2 -/ exact oneb H u hu)
  --> F : ∀ (s : ℕ), (↑(spinCount 22 11 s) * 0 - ∑ a ∈ range 10 ×ˢ hydrogenShells 2, wt a.1 (a.2.2.2 + a.2.1) * ∫ (y : Space), orb a y ^ 2) * ∫ (x : Config 22), ψ x ^ 2 ≤ ∑ i with spin 11 i = s, ((∫ (x : Config 22), gradSqOf i ψ x) / 2 + ∫ (x : Config 22), VV (x i) * ψ x ^ 2)
  have A := add_spins (F 0) (F 1)
  --> A : ((↑(spinCount 22 11 0) * 0 - ∑ a ∈ range 10 ×ˢ hydrogenShells 2, wt a.1 (a.2.2.2 + a.2.1) * ∫ (y : Space), orb a y ^ 2) * ∫ (x : Config 22), ψ x ^ 2) + (↑(spinCount 22 11 1) * 0 - ∑ a ∈ range 10 ×ˢ hydrogenShells 2, wt a.1 (a.2.2.2 + a.2.1) * ∫ (y : Space), orb a y ^ 2) * ∫ (x : Config 22), ψ x ^ 2 ≤ ∑ i, ((∫ (x : Config 22), gradSqOf i ψ x) / 2 + ∫ (x : Config 22), VV (x i) * ψ x ^ 2)
  have B : ∑ i ∈ range 10 ×ˢ hydrogenShells 2,wt i.1 (i.2.2.2+i.2.1)*∫ x,orb i x^2≤trc := by
    refine (sum_le_sum fun i h => mul_le_of_le_one_right (show 0≤wt _ _ from le_max_left _ _) (orbs H i h).2).trans ?_
    --> ⊢ ∑ i ∈ range 10 ×ˢ hydrogenShells 2, wt i.1 (i.2.2.2 + i.2.1) ≤ trc
    simp only [sum_product,sum_hydrogenShells,trc,le_refl]
  have V : ∀ᵐ x : Config 22,(22*mu0-har/2+enn)*ψ x^2+∑ i,VV (x i)*ψ x^2≤(molecule 22 11 nuclei).potential x*ψ x^2 := by
    filter_upwards [ae_distinct,ae_all_iff.2 fun i : Fin 22 => ae_particle (ae_all_iff.2 fun a => volume.ae_ne (vv (nX a))) i] with x d e
    --> x : Config 22;  d : ∀ (i j : Fin 22), i ≠ j → x i ≠ x j
    --> e : ∀ (i : Fin 22) (i_1 : ℕ), x i ≠ vv (nX i_1)
    rw [← sum_mul,← add_mul]
    --> ⊢ (22 * mu0 - har / 2 + enn + ∑ i, VV (x i)) * ψ x ^ 2 ≤ (molecule 22 11 nuclei).potential x * ψ x ^ 2
    refine mul_le_mul_of_nonneg_right ?_ (sq_nonneg _)
    --> ⊢ 22 * mu0 - har / 2 + enn + ∑ i, VV (x i) ≤ (molecule 22 11 nuclei).potential x
    choose w hw m g using fun i => G (x i) (e i)
    --> w : Fin 22 → ℝ;  hw : ∀ (i : Fin 22), w i > 0;  m : Fin 22 → Space
    --> g : ∀ (i : Fin 22), mu0 ≤ FF (x i) (m i) + Ph (x i) (w i)
    have O := onsager_clouds x hw (range 24) dq (fun a => vv (dQ a)) (v:=dv) fun a h => (Q a (mem_range.1 h)).1
    --> O : ∑ i, (∑ a ∈ range 24, dq a * softCoulomb (1 / √(w i + dv a)) ‖x i - vv (dQ a)‖ - 1 / √(2 * Real.pi * w i)) - (∑ a ∈ range 24, ∑ b ∈ range 24, dq a * softCoulomb (1 / √(dv a + dv b)) ‖vv (dQ a) - vv (dQ b)‖ * dq b) / 2 ≤ ∑ i, ∑ j < i, softCoulomb (1 / √(w i + w j)) ‖x i - x j‖
    have E : har=∑ a ∈ range 24,∑ b ∈ range 24,dq a*softCoulomb (1/√(dv a+dv b)) ‖vv (dQ a)-vv (dQ b)‖*dq b := by
      simp only [← sofe,← disn]; /-> ⊢ har = ∑ x ∈ range 24, ∑ x_1 ∈ range 24, dq x * sof (1 / √(dv x + dv x_1)) (dis ((vv (dQ x) - vv (dQ x_1)).ofLp 0) ((vv (dQ x) - vv (dQ x_1)).ofLp 1) ((vv (dQ x) - vv (dQ x_1)).ofLp 2)) * dq x_1 -/ rfl
    rw [← E] at O
    --> O : … - har / 2 ≤ …
    have O2 : ∑ i,Ph (x i) (w i)-har/2≤∑ i,∑ j ∈ Iio i,1/‖x i-x j‖ := O.trans (sum_le_sum fun i _ => sum_le_sum fun j h => softCoulomb_le _ (norm_sub_pos_iff.2 (d i j (mem_Iio.1 h).ne')))
    have K : ∑ i,(mu0+VV (x i))≤∑ i,(Ph (x i) (w i)-(nuclei.map fun n => n.1/‖x i-n.2‖).sum) := sum_le_sum fun i _ => by linarith only [g i,FFl (x i) (m i)]
    simp only [molecule,coulomb,enn_eq,sum_add_distrib,sum_sub_distrib,sum_const,card_univ,Fintype.card_fin,nsmul_eq_mul,Nat.cast_ofNat] at K ⊢
    --> K : 22 * mu0 + ∑ x_1, VV (x x_1) ≤ ∑ x_1, Ph (x x_1) (w x_1) - ∑ x_1, (List.map (fun n => n.1 / ‖x x_1 - n.2‖) nuclei).sum
    --> ⊢ … ≤ ∑ x_1, ∑ j < x_1, 1 / ‖x x_1 - x j‖ - ∑ x_1, (List.map (fun n => n.1 / ‖x x_1 - n.2‖) nuclei).sum + enn
    linarith only [K,O2]
  have w := VVw
  --> w : Weight VV
  have w2 := R.weight
  --> w2 : Weight (molecule 22 11 nuclei).potential
  have i (i : Fin 22) : Integrable fun x : Config 22 => VV (x i)*ψ x^2 := by fun_prop
  have I := integral_mono_ae (by fun_prop) (by fun_prop) V
  --> I : ∫ (x : Config 22), (22 * mu0 - har / 2 + enn) * ψ x ^ 2 + ∑ i, VV (x i) * ψ x ^ 2 ≤ ∫ (x : Config 22), (molecule 22 11 nuclei).potential x * ψ x ^ 2
  rw [integral_add (by fun_prop) (by fun_prop),integral_const_mul,integral_finsetSum _ fun j _ => i j,n] at I
  --> I : (22 * mu0 - har / 2 + enn) * 1 + ∑ i, ∫ (a : Config 22), VV (a i) * ψ a ^ 2 ≤ …
  rw [energy_eq w2 T.trial]
  --> ⊢ 22 * mu0 - 2 * trc - har / 2 + enn ≤ ∑ i, (∫ (x : Config 22), gradSqOf i ψ x) / (2 * (molecule 22 11 nuclei).mass i) + ∫ (x : Fin 22 → Space), (molecule 22 11 nuclei).potential x * ψ x ^ 2
  have m (i) : (molecule 22 11 nuclei).mass i=1 := rfl
  simp only [m,n,mul_one,mul_zero,sum_add_distrib] at A ⊢
  --> A : (0 - …) + (0 - …) ≤ ∑ x, (∫ (x_1 : Config 22), gradSqOf x ψ x_1) / 2 + ∑ x, ∫ (x_1 : Config 22), VV (x_1 x) * ψ x_1 ^ 2
  --> ⊢ 22 * mu0 - 2 * trc - har / 2 + enn ≤ ∑ x, (∫ (x_1 : Config 22), gradSqOf x ψ x_1) / 2 + …
  linarith only [A,B,I]
end

-- Module U
def U.Facts : Prop :=
  (∀ «i» : ℕ, «i» < Numerics.«nM» → ((0 : ℝ) < (Numerics.«ua» «i»))) ∧
  (∀ «i» : ℕ, «i» < (11 : ℕ) → ((0 : ℝ) < (Numerics.«uW» «i» «i»))) ∧
  (((Numerics.«enn» + (∑ «p» ∈ Finset.range Numerics.«nM», (∑ «q» ∈ Finset.range Numerics.«nM», (((Numerics.«uD» «p» «q») + (Numerics.«uD» «p» «q»)) * (Numerics.«uH» «p» «q»))))) + ((∑ «p» ∈ Finset.range Numerics.«nM», ((Numerics.«uT» «p» «p») + ((2 : ℝ) * (∑ «q» ∈ Finset.range «p», (Numerics.«uT» «p» «q»))))) / (2 : ℝ))) < (-(110.2208 : ℝ))) ∧
  True
section
open QM Numerics Finset
noncomputable def bas (p : ℕ) := gto (ua p) (vv (uA p)) ![0,0,0]
lemma fbe (x) : fb x=boys 0 x := by
  unfold fb; split_ifs with h
  --> h : 1e-5 < x  ⊢ √Real.pi / 2 * sof 1 √x = boys 0 x
  · rw [sofe,softCoulomb_eq_boys,Real.sq_sqrt (by linarith)]; /-> ⊢ √Real.pi / 2 * (2 * 1 / √Real.pi * boys 0 (1 ^ 2 * x)) = boys 0 x -/ field_simp
  --> h : ¬1e-5 < x  ⊢ boys 0 x = boys 0 x
  · rfl
lemma bt {p} (h : 0<ua p) : Trial (bas p) := by unfold bas; /-> ⊢ Trial (gto (ua p) (vv (uA p)) ![0, 0, 0]) -/ fun_prop (disch := assumption)
lemma bS {p q} (h : 0<ua p) (g : 0<ua q) : ∫ x, bas p x*bas q x = uS p q := by
  unfold bas
  --> ⊢ ∫ (x : Space), gto (ua p) (vv (uA p)) ![0, 0, 0] x * gto (ua q) (vv (uA q)) ![0, 0, 0] x = uS p q
  rw [gto_overlap (add_pos h g)]
  --> ⊢ ∏ k, qm_overlap (ua p) ((vv (uA p)).ofLp k) (![0, 0, 0] k) (ua q) ((vv (uA q)).ofLp k) (![0, 0, 0] k) = uS p q
  simp [uS,uO,vv,Fin.prod_univ_three,prod_range_succ]
lemma bG {p q r s} (h : 0<ua p+ua q) (g : 0<ua r+ua s) : ∫ x, ∫ y, (bas p*bas q) x*(bas r*bas s) y/‖x-y‖ = uG p q r s := by
  simp only [bas,Pi.mul_apply]
  --> ⊢ ∫ (x : Space) (y : Space), gto (ua p) (vv (uA p)) ![0, 0, 0] x * gto (ua q) (vv (uA q)) ![0, 0, 0] x * (gto (ua r) (vv (uA r)) ![0, 0, 0] y * gto (ua s) (vv (uA s)) ![0, 0, 0] y) / ‖x - y‖ = uG p q r s
  rw [gto_repulsion h g]
  simp [uG,fbe,uK,uP,vv,hermiteSum,hermiteCoulomb_zero,productCentre,prod_range_succ,sum_range_succ,mul_assoc]
lemma bH {p q} (h : 0<ua p) (g : 0<ua q) : form₁ (fun y => -(nuclei.map fun n => n.1/‖y-n.2‖).sum) (bas p) (bas q) = uH p q := by
  have a := bt h
  --> a : Trial (bas p)
  have b := bt g
  --> b : Trial (bas q)
  simp only [nuc_eq,sum_nucleiOf]
  --> ⊢ form₁ (fun y => -∑ x ∈ range 9, nZ x / ‖y - !₂[nX x 0, nX x 1, nX x 2]‖) (bas p) (bas q) = uH p q
  have e : ∫ x, (-∑ a ∈ range 9, nZ a/‖x-vv (nX a)‖)*(bas p x*bas q x) = -∑ a ∈ range 9, nZ a*∫ x, 1/‖x-vv (nX a)‖*(bas p x*bas q x) := by
    simp only [neg_mul,integral_neg,sum_mul,← integral_const_mul]
    --> ⊢ -∫ (a : Space), ∑ i ∈ range 9, nZ i / ‖a - vv (nX i)‖ * (bas p a * bas q a) = -∑ x ∈ range 9, ∫ (a : Space), nZ x * (1 / ‖a - vv (nX x)‖ * (bas p a * bas q a))
    rw [integral_finsetSum _ (by intros; /-> a✝ : i✝ ∈ range 9  ⊢ Integrable (fun a => nZ i✝ / ‖a - vv (nX i✝)‖ * (bas p a * bas q a)) volume -/ fun_prop)]
    --> ⊢ -∑ i ∈ range 9, ∫ (a : Space), … = …
    congr! 4; /-> a✝ : x✝¹ ∈ range 9;  x✝ : Space  ⊢ nZ x✝¹ / ‖x✝ - vv (nX x✝¹)‖ * (bas p x✝ * bas q x✝) = nZ x✝¹ * (1 / ‖x✝ - vv (nX x✝¹)‖ * (bas p x✝ * bas q x✝)) -/ ring
  rw [form₁_eq (by fun_prop) a b]
  --> ⊢ ∑ k, (∫ (x : Space), pd (unit k) (bas p) x * pd (unit k) (bas q) x) / 2 + ∫ (x : Space), (-∑ x_1 ∈ range 9, nZ x_1 / ‖x - !₂[nX x_1 0, nX x_1 1, nX x_1 2]‖) * (bas p x * bas q x) = uH p q
  erw [e]
  --> ⊢ … + -∑ a ∈ range 9, nZ a * ∫ (x : Space), 1 / ‖x - vv (nX a)‖ * (bas p x * bas q x) = uH p q
  simp only [bas,gto_coulomb (add_pos h g),gto_slopes (add_pos h g)]
  simp [uH,uO,uK,uP,vv,hermiteSum,hermiteCoulomb_zero,productCentre,prod_range_succ,sum_range_succ,Fin.prod_univ_three,Fin.sum_univ_three]
  ring
lemma uTs (p q) : uT p q=uT q p := by
  have d (p q) : uD p q=uD q p := by simp [uD,mul_comm]
  have k (p q) : uK p q=uK q p := by
    have z (a b c) : qm_expansion 0 0 0 a b c=1 := by rw [qm_expansion]; /-> ⊢ (if 0 + 0 < 0 then 0 else if 0 > 0 then (if 0 = 0 then 0 else a * qm_expansion (0 - 1) 0 (0 - 1) a b c) + b * qm_expansion (0 - 1) 0 0 a b c + ↑(0 + 1) * qm_expansion (0 - 1) 0 (0 + 1) a b c else if 0 > 0 then (if 0 = 0 then 0 else a * qm_expansion 0 (0 - 1) (0 - 1) a b c) + c * qm_expansion 0 (0 - 1) 0 a b c + ↑(0 + 1) * qm_expansion 0 (0 - 1) (0 + 1) a b c else 1) = 1 -/ simp
    simp only [uK,qm_product,z]
    --> ⊢ ∏ k ∈ range 3, Real.exp (-(ua p * ua q / (ua p + ua q)) * (uA p k - uA q k) ^ 2) * 1 = ∏ k ∈ range 3, Real.exp (-(ua q * ua p / (ua q + ua p)) * (uA q k - uA p k) ^ 2) * 1
    refine prod_congr rfl fun _ _ => ?_
    --> x✝ : x✝¹ ∈ range 3
    --> ⊢ Real.exp (-(ua p * ua q / (ua p + ua q)) * (uA p x✝¹ - uA q x✝¹) ^ 2) * 1 = Real.exp (-(ua q * ua p / (ua q + ua p)) * (uA q x✝¹ - uA p x✝¹) ^ 2) * 1
    congr 2; /-> ⊢ -(ua p * ua q / (ua p + ua q)) * (uA p x✝¹ - uA q x✝¹) ^ 2 = -(ua q * ua p / (ua q + ua p)) * (uA q x✝¹ - uA p x✝¹) ^ 2 -/ ring
  have P (p q k) : uP p q k=uP q p k := by simp [uP,add_comm]
  unfold uT
  --> ⊢ ∑ r ∈ range nM, ∑ s ∈ range nM, ((uD p q + uD p q) * (uD r s + uD r s) - uD p s * uD q r - uD p s * uD q r) * uG p q r s = ∑ r ∈ range nM, ∑ s ∈ range nM, ((uD q p + uD q p) * (uD r s + uD r s) - uD q s * uD p r - uD q s * uD p r) * uG q p r s
  rw [sum_comm]
  --> ⊢ ∑ y ∈ range nM, ∑ x ∈ range nM, ((uD p q + uD p q) * (uD x y + uD x y) - uD p y * uD q x - uD p y * uD q x) * uG p q x y = …
  refine sum_congr rfl fun r _ => sum_congr rfl fun s _ => ?_
  --> r : ℕ;  x✝¹ : r ∈ range nM;  s : ℕ;  x✝ : s ∈ range nM
  --> ⊢ ((uD p q + uD p q) * (uD s r + uD s r) - uD p r * uD q s - uD p r * uD q s) * uG p q s r = …
  simp only [uG,d q p,d s r,k q p,k s r,P q p,P s r,add_comm (ua q) (ua p),add_comm (ua s) (ua r)]
  congr 1; /-> ⊢ (uD p q + uD p q) * (uD r s + uD r s) - uD p r * uD q s - uD p r * uD q s = (uD p q + uD p q) * (uD r s + uD r s) - uD q s * uD p r - uD q s * uD p r -/ ring
lemma tri (n) : ∑ p ∈ range n, (uT p p+2*∑ q ∈ range p,uT p q)=∑ p ∈ range n,∑ q ∈ range n,uT p q := by
  induction n with
  --> ⊢ ∑ p ∈ range 0, (uT p p + 2 * ∑ q ∈ range p, uT p q) = ∑ p ∈ range 0, ∑ q ∈ range 0, uT p q
  | zero => simp
  --> i : ∑ p ∈ range n, (uT p p + 2 * ∑ q ∈ range p, uT p q) = ∑ p ∈ range n, ∑ q ∈ range n, uT p q
  --> ⊢ ∑ p ∈ range (n + 1), (uT p p + 2 * ∑ q ∈ range p, uT p q) = ∑ p ∈ range (n + 1), ∑ q ∈ range (n + 1), uT p q
  | succ n i => rw [sum_range_succ,i]; simp only [sum_range_succ,sum_add_distrib,uTs _ n]; /-> ⊢ ∑ p ∈ range n, ∑ q ∈ range n, uT p q + (uT n n + 2 * ∑ q ∈ range n, uT n q) = ∑ p ∈ range n, ∑ q ∈ range n, uT p q + ∑ q ∈ range n, uT n q + (∑ q ∈ range n, uT n q + uT n n) -/ ring
lemma upper (h : U.Facts) : quantity < -110.2208 := by
  obtain ⟨a,w,e⟩ := h
  --> a : ∀ i < nM, 0 < ua i;  w : ∀ i < 11, 0 < uW i i
  --> e : enn + ∑ p ∈ range nM, ∑ q ∈ range nM, (uD p q + uD p q) * uH p q + (∑ p ∈ range nM, (uT p p + 2 * ∑ q ∈ range p, uT p q)) / 2 < -110.2208 ∧ True
  have a : ∀ p<nM,0<ua p := by simpa using a
  have t := fun p h => bt (a p h)
  --> t : ∀ p < nM, Trial (bas p)
  have o : Orbitals 11 (combine nM bas uU) := orbitals_of_gramSchmidt t uS uC uW (fun p h q g => bS (a p h) (a q g))
    (by intro j _ i _; rw [uW]; try simp [← sum_attach (range i)]) (by intro i p; rw [uU]; try simp [← sum_attach (range i)]) (by simpa using w)
  obtain ⟨x,y,z⟩ := occupy_spec (N:=22) o o rfl
  --> x : Trial (occupy 22 11 (combine nM bas uU) (combine nM bas uU))
  --> y : Pauli 11 (occupy 22 11 (combine nM bas uU) (combine nM bas uU))
  --> z : ∫ (x : Config 22), occupy 22 11 (combine nM bas uU) (combine nM bas uU) x ^ 2 = 1
  refine (regular_molecule 22 11 nuclei).groundEnergy_lt ((smoothable_pauli 11).admits x y) ?_
  --> ⊢ (molecule 22 11 nuclei).energy (occupy 22 11 (combine nM bas uU) (combine nM bas uU)) < -110.2208 * ∫ (x : Config 22), occupy 22 11 (combine nM bas uU) (combine nM bas uU) x ^ 2
  rw [z,mul_one,← form_self,(elements_molecule 22 11 nuclei).density (P:=uD) (Q:=uD) t o o rfl (fun _ _ => rfl) (fun _ _ => rfl),enn_eq]
  --> ⊢ enn + ∑ p ∈ range nM, ∑ q ∈ range nM, (uD p q + uD p q) * form₁ (fun y => -(List.map (fun n => n.1 / ‖y - n.2‖) nuclei).sum) (bas p) (bas q) + (∑ p ∈ range nM, ∑ q ∈ range nM, ∑ r ∈ range nM, ∑ s ∈ range nM, ((uD p q + uD p q) * (uD r s + uD r s) - uD p s * uD q r - uD p s * uD q r) * ∫ (y : Space) (z : Space), (bas p * bas q) y * (bas r * bas s) z / ‖y - z‖) / 2 < -110.2208
  rw [tri] at e
  --> e : … + (∑ p ∈ range nM, ∑ q ∈ range nM, uT p q) / 2 < -110.2208 ∧ True
  refine lt_of_eq_of_lt ?_ e.1
  --> ⊢ … = enn + ∑ p ∈ range nM, ∑ q ∈ range nM, (uD p q + uD p q) * uH p q + (∑ p ∈ range nM, ∑ q ∈ range nM, uT p q) / 2
  have b := fun p h => a p (mem_range.1 h)
  --> b : ∀ p ∈ range nM, 0 < ua p
  refine congrArg₂ (fun u v : ℝ => enn+u+v/2) ?_ ?_ <;> refine sum_congr rfl fun p h => sum_congr rfl fun q g => ?_
  --> p : ℕ;  h : p ∈ range nM;  q : ℕ;  g : q ∈ range nM  ⊢ … = (uD p q + uD p q) * uH p q
  · rw [bH (b p h) (b q g)]
  --> p : ℕ;  h : p ∈ range nM;  q : ℕ;  g : q ∈ range nM
  --> ⊢ ∑ r ∈ range nM, ∑ s ∈ range nM, ((uD p q + uD p q) * (uD r s + uD r s) - uD p s * uD q r - uD p s * uD q r) * ∫ (y : Space) (z : Space), (bas p * bas q) y * (bas r * bas s) z / ‖y - z‖ = uT p q
  · refine sum_congr rfl fun r i => sum_congr rfl fun s j => ?_
    --> r : ℕ;  i : r ∈ range nM;  s : ℕ;  j : s ∈ range nM
    --> ⊢ … = ((uD p q + uD p q) * (uD r s + uD r s) - uD p s * uD q r - uD p s * uD q r) * uG p q r s
    rw [bG (add_pos (b p h) (b q g)) (add_pos (b r i) (b s j))]
end

-- Module Main
theorem Facts.N (h : _root_.Facts) : N.Facts :=
  ⟨h.1, h.2.1, h.2.2.1, h.2.2.2.1, h.2.2.2.2.1, h.2.2.2.2.2.1, trivial⟩
theorem Facts.U (h : _root_.Facts) : U.Facts :=
  ⟨h.2.2.2.2.2.2.1, h.2.2.2.2.2.2.2.1, h.2.2.2.2.2.2.2.2.1, trivial⟩
section
theorem main : Facts → Claim (-171.6661) ∧ ¬Claim (-110.2208) :=
  fun h => ⟨lower h.N,not_le.2 (upper h.U)⟩
end
```
